# BeLiH₂⁺: ³Δ: bounds proved in Lean

## Problem

I want rigorous lower and upper bounds on the lowest energy, in hartree, of the cluster BeLiH₂⁺, among states with the symmetry ³Δ (total spin 1, orbital angular momentum ±2 about the axis). The Hamiltonian is the nonrelativistic Coulomb one, with fixed point nuclei, and the energy includes their repulsion. The Lean file below gives their positions in bohr.

## Result

The exact value is between -72.9724 and 6.667.

## The claim in Lean 4

```lean
import Mathlib

open MeasureTheory

abbrev Space := EuclideanSpace ℝ (Fin 3)

/-- `N` quantum particles: their masses, their potential energy, and a condition on their wave function. -/
structure Particles (N : ℕ) where
  mass : Fin N → ℝ
  potential : (Fin N → Space) → ℝ
  Allowed : ((Fin N → Space) → ℝ) → Prop

def Particles.IsState {N : ℕ} (S : Particles N) (ψ : (Fin N → Space) → ℝ) : Prop :=
  ContDiff ℝ (⊤ : ℕ∞) ψ ∧ HasCompactSupport ψ ∧ S.Allowed ψ ∧ ∫ x, ψ x ^ 2 = 1

noncomputable def kinetic {N : ℕ} (mass : Fin N → ℝ) (ψ : (Fin N → Space) → ℝ)
    (x : Fin N → Space) : ℝ :=
  ∑ i, ∑ k, fderiv ℝ ψ x (Pi.single i (EuclideanSpace.single k 1)) ^ 2 / (2 * mass i)

noncomputable def Particles.energy {N : ℕ} (S : Particles N) (ψ : (Fin N → Space) → ℝ) : ℝ :=
  ∫ x, (kinetic S.mass ψ x + S.potential x * ψ x ^ 2)

noncomputable def Particles.groundEnergy {N : ℕ} (S : Particles N) : ℝ :=
  sInf (S.energy '' {ψ | S.IsState ψ})

/-- The Pauli principle for electrons, of which the first `up` have spin up and the rest spin down. -/
def Pauli {N : ℕ} (up : ℕ) (ψ : (Fin N → Space) → ℝ) : Prop :=
  ∀ i j : Fin N, i ≠ j → (i.val < up ↔ j.val < up) → ∀ x, ψ (x ∘ Equiv.swap i j) = -ψ x

/-- The Coulomb energy of electrons at `x`, among nuclei given as (charge, position). -/
noncomputable def coulomb {N : ℕ} (nuclei : List (ℝ × Space)) (x : Fin N → Space) : ℝ :=
  ∑ i, ((∑ j ∈ Finset.Iio i, 1 / ‖x i - x j‖) - (nuclei.map fun n => n.1 / ‖x i - n.2‖).sum)

/-- The Coulomb repulsion of the nuclei, with each pair counted once. -/
noncomputable def nuclearRepulsion : List (ℝ × Space) → ℝ
  | [] => 0
  | n :: rest => (rest.map fun m => n.1 * m.1 / ‖n.2 - m.2‖).sum + nuclearRepulsion rest

/-- `N` electrons, `up` of them with spin up, among fixed nuclei. -/
noncomputable def molecule (N up : ℕ) (nuclei : List (ℝ × Space)) : Particles N where
  mass _ := 1
  potential x := coulomb nuclei x + nuclearRepulsion nuclei
  Allowed := Pauli up

/-- The same particles, with a further condition on their wave function. -/
def Particles.restrict {N : ℕ} (S : Particles N) (P : ((Fin N → Space) → ℝ) → Prop) : Particles N :=
  { S with Allowed := fun ψ => S.Allowed ψ ∧ P ψ }

/-- The same particles, with `V` added to their potential energy. -/
def Particles.perturb {N : ℕ} (S : Particles N) (V : (Fin N → Space) → ℝ) : Particles N :=
  { S with potential := fun x => S.potential x + V x }

/-- The energy levels, by the min-max principle. They are counted from 0, with multiplicity. -/
noncomputable def Particles.level {N : ℕ} (S : Particles N) (k : ℕ) : ℝ :=
  sInf {E | ∃ ψ : Fin (k + 1) → (Fin N → Space) → ℝ, ∀ c : Fin (k + 1) → ℝ, ∑ a, c a ^ 2 = 1 →
    S.IsState (∑ a, c a • ψ a) ∧ S.energy (∑ a, c a • ψ a) ≤ E}

noncomputable def mean {N : ℕ} (f ψ : (Fin N → Space) → ℝ) : ℝ :=
  ∫ x, f x * ψ x ^ 2

/-- The value of `A` in the ground state, or its least value if there are several: the lower limit of
`A ψ` as the energy of `ψ` tends to the lowest. -/
noncomputable def Particles.groundValue {N : ℕ} (S : Particles N) (A : ((Fin N → Space) → ℝ) → ℝ) : ℝ :=
  sSup {a | ∃ ε > 0, ∀ ψ, S.IsState ψ → S.energy ψ ≤ S.groundEnergy + ε → a ≤ A ψ}

/-- Fock's condition that the spin can't be raised. With `Pauli up`, it makes the total spin exactly `up - N / 2`. -/
def PureSpin {N : ℕ} (up : ℕ) (ψ : (Fin N → Space) → ℝ) : Prop :=
  ∀ j : Fin N, up ≤ j.val → ∀ x, ψ x = ∑ i : Fin N with i.val < up, ψ (x ∘ Equiv.swap i j)

noncomputable def rotateAboutZ (θ : ℝ) (r : Space) : Space :=
  !₂[Real.cos θ * r 0 - Real.sin θ * r 1, Real.sin θ * r 0 + Real.cos θ * r 1, r 2]

/-- `ψ` combines only the total orbital angular momenta `m` and `-m` about the z axis. -/
def HasAxialMomentum {N : ℕ} (m : ℕ) (ψ : (Fin N → Space) → ℝ) : Prop :=
  ∀ θ x, ψ (rotateAboutZ θ ∘ x) + ψ (rotateAboutZ (-θ) ∘ x) = 2 * Real.cos (m * θ) * ψ x

noncomputable def nuclei : List (ℝ × Space) :=
  [(4, !₂[0, 0, -1.976]), (3, !₂[0, 0, 3.916]), (1, !₂[0, 0, -4.449]),
   (1, !₂[0, 0, 0.604])]

noncomputable def states : Particles 8 :=
  (molecule 8 5 nuclei).restrict fun ψ =>
    PureSpin 5 ψ ∧
    HasAxialMomentum 2 ψ

noncomputable def quantity : ℝ :=
  states.groundEnergy

def Claim (bound : ℝ) : Prop :=
  bound ≤ quantity
```

## Numerical facts

These assertions were checked in ball arithmetic. The proof assumes them, as the proposition `Facts` about exact real numbers, with their definitions in the namespace `Numerics`. A body of `...` stands for an array in the certificate.

```python
def q(k:Real,r:Real)->Real:
    return 1/(1+k**2*r**2)
def B(l:Real,u:Real,a:Real,b:Real)->Real:
    x=max(0,max(l-5.892,5.892-u))
    y=max(a,max(l-2.473,2.473-u))
    z=max(b,max(l-2.58,2.58-u))
    return 4*(0.533**2*u*(q(0.533,l)+q(0.533,l)**2))+3*(1/max(x,1.27/1.262))+1/max(y,1.27/4.854)+1/max(z,1.27/5.091)+(4*q(0.533,l)+3*q(1.262,x)+q(4.854,y)+q(5.091,z))**2/2
assert all(B(real(i)/1000,(real(i)+1)/1000,2.5,0)<=9.9548 and B(real(i)/1000,(real(i)+1)/1000,0,2.5)<=9.9548 for i in range(20000))
```

## Proof

Comments that start with `-->` or `/->` are Lean's own output: what is new in the first goal and its hypotheses before the next tactic, apart from very long entries. In them, … is a subterm that hasn't changed since that goal or hypothesis was last shown.

```lean
noncomputable section
open Numerics Filter Topology
def hh (k r:ℝ) := k^2*r*(q k r+q k r^2)
lemma qp (k r:ℝ) : 0<q k r := by unfold q; /-> ⊢ 0 < 1 / (1 + k ^ 2 * r ^ 2) -/ positivity
lemma qm (k:ℝ) {l r:ℝ} (a:0≤l) (b:l≤r) : q k r≤q k l := by unfold q; /-> ⊢ 1 / (1 + k ^ 2 * r ^ 2) ≤ 1 / (1 + k ^ 2 * l ^ 2) -/ gcongr
lemma he (k:ℝ) {r:ℝ} (h:0<r) : hh k r=(1-q k r^2)/r := by
  unfold hh q; field_simp; /-> ⊢ k ^ 2 * r ^ 2 * (1 + k ^ 2 * r ^ 2 + 1) = (1 + k ^ 2 * r ^ 2) ^ 2 - 1 -/ ring
lemma hb (k:ℝ) {l r:ℝ} (a:0<k) (h:0<r) (b:l≤r) : hh k r≤1/max l (1.27/k) := by
  have p:=qp k r
  --> p : 0 < q k r
  have n:0≤hh k r := by unfold hh; /-> ⊢ 0 ≤ k ^ 2 * r * (q k r + q k r ^ 2) -/ positivity
  rw [le_div_iff₀ (by positivity),mul_max_of_nonneg _ _ n]
  --> ⊢ max (hh k r * l) (hh k r * (1.27 / k)) ≤ 1
  apply max_le
  --> ⊢ hh k r * l ≤ 1
  · have : hh k r*r=1-q k r^2 := by rw [he k h]; /-> ⊢ (1 - q k r ^ 2) / r * r = 1 - q k r ^ 2 -/ field_simp
    nlinarith
  --> ⊢ hh k r * (1.27 / k) ≤ 1
  · have t (u:ℝ) : 1.27*u*(2+u^2)≤(1+u^2)^2 := by
      nlinarith [sq_nonneg (u^2-0.635*u-0.085),sq_nonneg (u-0.7494)]
    have := t (k*r)
    --> this : 1.27 * (k * r) * (2 + (k * r) ^ 2) ≤ (1 + (k * r) ^ 2) ^ 2
    unfold hh q; field_simp; /-> ⊢ k * r * (1 + k ^ 2 * r ^ 2 + 1) * 1.27 ≤ (1 + k ^ 2 * r ^ 2) ^ 2 -/ nlinarith
def Z : Fin 4→ℝ := ![4,3,1,1]
def kk : Fin 4→ℝ := ![0.533,1.262,4.854,5.091]
def R : Fin 4→Space := ![!₂[0,0,-1.976],!₂[0,0,3.916],!₂[0,0,-4.449],!₂[0,0,0.604]]
lemma Zp (a) : 0<Z a := by fin_cases a <;> norm_num [Z]
lemma scalar (F:Facts) {r x y z:ℝ} (r0:0<r) (x0:0<x) (y0:0<y) (z0:0<z)
 (a:r≤x+5.892 ∧ 5.892≤r+x) (b:r≤y+2.473 ∧ 2.473≤r+y) (c:r≤z+2.58 ∧ 2.58≤r+z) (d:5.053≤y+z) :
 4*hh 0.533 r+3*hh 1.262 x+hh 4.854 y+hh 5.091 z+(4*q 0.533 r+3*q 1.262 x+q 4.854 y+q 5.091 z)^2/2≤9.9548 := by
  have M (l u v w H:ℝ) (l0:0≤l) (u0:0≤u) (v0:0≤v) (w0:0≤w) (l1:l≤r) (u1:u≤x) (v1:v≤y) (w1:w≤z) (h:hh 0.533 r≤H) :
   4*hh 0.533 r+3*hh 1.262 x+hh 4.854 y+hh 5.091 z+(4*q 0.533 r+3*q 1.262 x+q 4.854 y+q 5.091 z)^2/2≤4*H+3*(1/max u (1.27/1.262))+1/max v (1.27/4.854)+1/max w (1.27/5.091)+(4*q 0.533 l+3*q 1.262 u+q 4.854 v+q 5.091 w)^2/2 := by
    have := hb 1.262 (by norm_num) x0 u1
    --> this : hh 1.262 x ≤ 1 / max u (1.27 / 1.262)
    have := hb 4.854 (by norm_num) y0 v1
    --> this : hh 4.854 y ≤ 1 / max v (1.27 / 4.854)
    have := hb 5.091 (by norm_num) z0 w1
    --> this : hh 5.091 z ≤ 1 / max w (1.27 / 5.091)
    unfold q; /-> ⊢ … + (4 * (1 / (1 + 0.533 ^ 2 * r ^ 2)) + 3 * (1 / (1 + 1.262 ^ 2 * x ^ 2)) + 1 / (1 + 4.854 ^ 2 * y ^ 2) + 1 / (1 + 5.091 ^ 2 * z ^ 2)) ^ 2 / 2 ≤ … + (4 * (1 / (1 + 0.533 ^ 2 * l ^ 2)) + 3 * (1 / (1 + 1.262 ^ 2 * u ^ 2)) + 1 / (1 + 4.854 ^ 2 * v ^ 2) + 1 / (1 + 5.091 ^ 2 * w ^ 2)) ^ 2 / 2 -/ gcongr
  cases a; cases b; cases c
  --> left✝² : r ≤ x + 5.892;  right✝² : 5.892 ≤ r + x;  left✝¹ : r ≤ y + 2.473;  right✝¹ : 2.473 ≤ r + y
  --> left✝ : r ≤ z + 2.58;  right✝ : 2.58 ≤ r + z
  by_cases h:20≤r
  --> h : 20 ≤ r
  · refine (M 20 9 9 9 _ ?_ ?_ ?_ ?_ h ?_ ?_ ?_ (hb _ (by norm_num) r0 h)).trans (by norm_num [q]) <;> linarith
  --> h : ¬20 ≤ r
  have n1:=Nat.floor_le (show 0≤r*1000 by positivity)
  --> n1 : ↑⌊r * 1000⌋₊ ≤ r * 1000
  have n2:=Nat.lt_floor_add_one (r*1000)
  --> n2 : r * 1000 < ↑⌊r * 1000⌋₊ + 1
  generalize ⌊r*1000⌋₊=n at *
  --> n : ℕ;  n1 : ↑n ≤ r * 1000;  n2 : r * 1000 < ↑n + 1
  have n3:n<20000 := by rify; /-> ⊢ ↑n < 20000 -/ linarith
  have l:(n:ℝ)/1000≤r := by linarith
  have u:r≤((n:ℝ)+1)/1000 := by linarith
  have H:hh 0.533 r≤0.533^2*(((n:ℝ)+1)/1000)*(q 0.533 (n/1000)+q 0.533 (n/1000)^2) := by
    unfold hh q; /-> ⊢ 0.533 ^ 2 * r * (1 / (1 + 0.533 ^ 2 * r ^ 2) + (1 / (1 + 0.533 ^ 2 * r ^ 2)) ^ 2) ≤ 0.533 ^ 2 * ((↑n + 1) / 1000) * (1 / (1 + 0.533 ^ 2 * (↑n / 1000) ^ 2) + (1 / (1 + 0.533 ^ 2 * (↑n / 1000) ^ 2)) ^ 2) -/ gcongr
  obtain ⟨f,g⟩:=F.1 n n3
  --> f : B (↑n / 1000) ((↑n + 1) / 1000) 2.5 0 ≤ 9.9548
  --> g : B (↑n / 1000) ((↑n + 1) / 1000) 0 2.5 ≤ 9.9548
  by_cases e:2.5≤y
  --> e : 2.5 ≤ y
  · refine le_trans (M _ _ _ _ _ ?_ ?_ ?_ ?_ l ?_ ?_ ?_ H) f <;>
      first | positivity | (refine max_le ?_ (max_le ?_ ?_) <;> (try push_cast) <;> linarith)
  --> e : ¬2.5 ≤ y
  · refine le_trans (M _ _ _ _ _ ?_ ?_ ?_ ?_ l ?_ ?_ ?_ H) g <;>
      first | positivity | (refine max_le ?_ (max_le ?_ ?_) <;> (try push_cast) <;> linarith)

lemma ns (x:Space) : ‖x‖^2=∑ k,x k^2 := by simp [EuclideanSpace.norm_sq_eq]
lemma nz (a b:ℝ) : ‖(!₂[0,0,a]:Space)-!₂[0,0,b]‖=|a-b| := by
  simp [EuclideanSpace.norm_eq,Fin.sum_univ_three,Real.sqrt_sq_eq_abs]
def s (e:ℝ) (x:Space) := √(‖x‖^2+e)
section
variable {e:ℝ} (h:0<e)
include h
lemma sp (x) : 0<s e x := by unfold s; positivity
lemma ss (x) : s e x^2=‖x‖^2+e := Real.sq_sqrt (by positivity)
lemma sn (x) : ‖x‖≤ s e x := Real.le_sqrt_of_sq_le (by linarith)
lemma tri (x a b:Space) (d:ℝ) (H:‖a-b‖=d) : s e (x-a)≤ s e (x-b)+d ∧ d≤ s e (x-a)+s e (x-b) := by
  have d0:0≤d := H ▸ norm_nonneg _
  have u:=dist_triangle_right x a b
  --> u : dist x a ≤ dist x b + dist a b
  have v:=dist_triangle_left a b x
  --> v : dist a b ≤ dist x a + dist x b
  simp only [dist_eq_norm,H] at u v
  --> u : ‖x - a‖ ≤ ‖x - b‖ + d;  v : d ≤ ‖x - a‖ + ‖x - b‖
  have A:=sn h (x-a)
  --> A : ‖x - a‖ ≤ s e (x - a)
  have B:=sn h (x-b)
  --> B : ‖x - b‖ ≤ s e (x - b)
  refine ⟨Real.sqrt_le_iff.2 ⟨by linarith [sp h (x-b)],?_⟩,by linarith⟩
  --> ⊢ ‖x - a‖ ^ 2 + e ≤ (s e (x - b) + d) ^ 2
  nlinarith [ss h (x-b),norm_nonneg (x-a)]
def g (e k:ℝ) (x:Space) := (s e x*(1+k^2*s e x^2))⁻¹
lemma gc (k) : ContDiff ℝ 1 (g e k) := by
  have : ContDiff ℝ 1 (s e) := ((contDiff_norm_sq ℝ).add contDiff_const).sqrt (fun x=>by positivity)
  exact ContDiff.inv (by fun_prop) (fun x=>by have:=sp h x; /-> x : Space;  this : 0 < s e x  ⊢ s e x * (1 + k ^ 2 * s e x ^ 2) ≠ 0 -/ positivity)
def dg (e k:ℝ) (x:Space) (j:Fin 3) := g e k x-x j^2*((1+3*k^2*s e x^2)*g e k x^2/s e x)
lemma gd (k:ℝ) (x:Space) (j:Fin 3) : HasDerivAt (fun t:ℝ=>g e k (x+t•EuclideanSpace.single j 1)*(x j+t)) (dg e k x j) 0 := by
  have p:=sp h x
  --> p : 0 < s e x
  have I:=hasDerivAt_id' (0:ℝ)
  --> I : HasDerivAt (fun x => x) 1 0
  have a:HasDerivAt (fun t:ℝ=>s e (x+t•EuclideanSpace.single j 1)) (x j/s e x) 0 := by
    refine ((((I.smul_const (EuclideanSpace.single j (1:ℝ))).const_add x).norm_sq.add_const e).sqrt (by positivity)).congr_deriv ?_
    --> ⊢ 2 * inner ℝ (x + 0 • EuclideanSpace.single j 1) (1 • EuclideanSpace.single j 1) / (2 * √(‖x + 0 • EuclideanSpace.single j 1‖ ^ 2 + e)) = x.ofLp j / s e x
    simp [s,EuclideanSpace.inner_single_right]; /-> ⊢ 2 * x.ofLp j / (2 * √(‖x‖ ^ 2 + e)) = x.ofLp j / √(‖x‖ ^ 2 + e) -/ field_simp
  refine (((a.fun_mul (((a.fun_pow 2).const_mul (k^2)).const_add 1)).fun_inv (by simp only [zero_smul,add_zero]; positivity)).fun_mul (I.const_add (x j))).congr_deriv ?_
  simp [dg,g]; field_simp; /-> ⊢ x.ofLp j ^ 2 * (-(s e x ^ 2 * k ^ 2 * 2) + -(1 + s e x ^ 2 * k ^ 2)) + s e x ^ 2 * (1 + s e x ^ 2 * k ^ 2) = s e x ^ 2 * (1 + s e x ^ 2 * k ^ 2) - x.ofLp j ^ 2 * (1 + s e x ^ 2 * k ^ 2 * 3) -/ ring
lemma dv (k x) : 2*(1/s e x-hh k (s e x))≤∑ j,dg e k x j := by
  have p:=sp h x
  --> p : 0 < s e x
  simp only [dg,Finset.sum_sub_distrib,←Finset.sum_mul,←ns]
  --> ⊢ 2 * (1 / s e x - hh k (s e x)) ≤ ∑ x_1, g e k x - ‖x‖ ^ 2 * ((1 + 3 * k ^ 2 * s e x ^ 2) * g e k x ^ 2 / s e x)
  grw [sn h x]
  --> ⊢ 2 * (1 / s e x - hh k (s e x)) ≤ ∑ x_1, g e k x - s e x ^ 2 * …
  apply le_of_eq
  --> ⊢ 2 * (1 / s e x - hh k (s e x)) = …
  simp [g,hh,q]; field_simp; /-> ⊢ 2 * ((1 + s e x ^ 2 * k ^ 2) ^ 2 - s e x ^ 2 * k ^ 2 * (1 + s e x ^ 2 * k ^ 2 + 1)) = (1 + s e x ^ 2 * k ^ 2) * 3 - (1 + s e x ^ 2 * k ^ 2 * 3) -/ ring
def G (e:ℝ) (x:Space) : Space := ∑ a,Z a•g e (kk a) (x-R a)•(x-R a)
def U (e:ℝ) (x:Space) := ∑ a,Z a/s e (x-R a)
lemma one (F:Facts) (x) : ∑ j,(G e x j^2-∑ a,Z a*dg e (kk a) (x-R a) j)≤2*(9.9548-U e x) := by
  have n:‖G e x‖≤∑ a,Z a*q (kk a) (s e (x-R a)) := by
    refine norm_sum_le_of_le _ fun a _=>?_
    --> a : Fin 4;  x✝ : a ∈ Finset.univ
    --> ⊢ ‖Z a • g e (kk a) (x - R a) • (x - R a)‖ ≤ Z a * q (kk a) (s e (x - R a))
    have p:=sp h (x-R a)
    --> p : 0 < s e (x - R a)
    have z:=Zp a
    --> z : 0 < Z a
    unfold g q
    --> ⊢ ‖Z a • (s e (x - R a) * (1 + kk a ^ 2 * s e (x - R a) ^ 2))⁻¹ • (x - R a)‖ ≤ Z a * (1 / (1 + kk a ^ 2 * s e (x - R a) ^ 2))
    rw [norm_smul_of_nonneg z.le,norm_smul_of_nonneg (by positivity)]
    --> ⊢ Z a * (… * ‖x - R a‖) ≤ …
    grw [sn h (x-R a)]
    --> ⊢ Z a * (… * s e (x - R a)) ≤ …
    apply le_of_eq; /-> ⊢ Z a * ((s e (x - R a) * (1 + kk a ^ 2 * s e (x - R a) ^ 2))⁻¹ * s e (x - R a)) = Z a * (1 / (1 + kk a ^ 2 * s e (x - R a) ^ 2)) -/ field_simp
  have m:=pow_le_pow_left₀ (norm_nonneg _) n 2
  --> m : ‖G e x‖ ^ 2 ≤ (∑ a, Z a * q (kk a) (s e (x - R a))) ^ 2
  have S:=scalar F (sp h _) (sp h _) (sp h _) (sp h _) (tri h x (R 0) (R 1) _ (by simp [R,nz]; norm_num)) (tri h x (R 0) (R 2) _ (by simp [R,nz]; norm_num)) (tri h x (R 0) (R 3) _ (by simp [R,nz]; norm_num)) (tri h x (R 2) (R 3) _ (by simp [R,nz]; norm_num)).2
  --> S : 4 * hh 0.533 (s e (x - R 0)) + 3 * hh 1.262 (s e (x - R 1)) + hh 4.854 (s e (x - R 2)) + hh 5.091 (s e (x - R 3)) + (4 * q 0.533 (s e (x - R 0)) + 3 * q 1.262 (s e (x - R 1)) + q 4.854 (s e (x - R 2)) + q 5.091 (s e (x - R 3))) ^ 2 / 2 ≤ 9.9548
  rw [Finset.sum_sub_distrib,←ns,Finset.sum_comm]
  --> ⊢ ‖G e x‖ ^ 2 - ∑ y, ∑ x_1, Z y * dg e (kk y) (x - R y) x_1 ≤ 2 * (9.9548 - U e x)
  simp only [←Finset.mul_sum]
  --> ⊢ ‖G e x‖ ^ 2 - ∑ x_1, Z x_1 * ∑ i, dg e (kk x_1) (x - R x_1) i ≤ 2 * (9.9548 - U e x)
  simp [Fin.sum_univ_four,Z,kk,U] at m ⊢
  --> m : ‖G e x‖ ^ 2 ≤ (4 * q 0.533 (s e (x - R 0)) + 3 * q 1.262 (s e (x - R 1)) + q 4.854 (s e (x - R 2)) + q 5.091 (s e (x - R 3))) ^ 2
  --> ⊢ ‖G e x‖ ^ 2 ≤ 2 * (9.9548 - (4 / s e (x - R 0) + 3 / s e (x - R 1) + (s e (x - R 2))⁻¹ + (s e (x - R 3))⁻¹)) + (4 * ∑ i, dg e 0.533 (x - R 0) i + 3 * ∑ i, dg e 1.262 (x - R 1) i + ∑ i, dg e 4.854 (x - R 2) i + ∑ i, dg e 5.091 (x - R 3) i)
  linear_combination m+2*S+4*dv h 0.533 (x-R 0)+3*dv h 1.262 (x-R 1)+dv h 4.854 (x-R 2)+dv h 5.091 (x-R 3)
end
abbrev X := Fin 8→Space
instance : (volume:Measure X).IsAddHaarMeasure := Measure.pi.isAddHaarMeasure _
def vv (i:Fin 8) (j:Fin 3) : X := Pi.single i (EuclideanSpace.single j 1)
abbrev T (f:X→ℝ) := kinetic (fun _=>1) f
section
variable {f:X→ℝ} (c:ContDiff ℝ 1 f) (k:HasCompactSupport f)
include c k
lemma ii {w:X→ℝ} (h:Continuous w) (z:∀ x,f x=0→fderiv ℝ f x=0→w x=0) : Integrable w :=
  h.integrable_of_hasCompactSupport (HasCompactSupport.intro k fun x n=>z x (image_eq_zero_of_notMem_tsupport n) (fderiv_of_notMem_tsupport ℝ n))
lemma i2 : Integrable (fun x=>f x^2) := ii c k (c.continuous.pow 2) (by simp +contextual)
lemma iT : Integrable (T f) := by
  have:=c.continuous_fderiv one_ne_zero
  --> this : Continuous (fderiv ℝ f)
  exact ii c k (by unfold T kinetic; fun_prop) (by simp +contextual [T,kinetic])
lemma ibp {w:X→ℝ} (h:ContDiff ℝ 1 w) (v:X) : ∃ D:X→ℝ,Integrable D ∧ ∫ x,D x=0 ∧ ∀ x,D x≤fderiv ℝ f x v^2/2+(w x^2-fderiv ℝ w x v)*(f x^2/2) := by
  let u:=w*(f*f)
  have a:ContDiff ℝ 1 u := h.mul (c.mul c)
  have b:HasCompactSupport u := k.mul_left.mul_left
  have i:Integrable (fun x=>fderiv ℝ u x v) := ((a.continuous_fderiv one_ne_zero).clm_apply continuous_const).integrable_of_hasCompactSupport (b.fderiv_apply ℝ v)
  refine ⟨fun x=>(-1/2)*fderiv ℝ u x v,i.const_mul _,?_,fun x=>?_⟩
  --> ⊢ ∫ (x : X), (fun x => -1 / 2 * (fderiv ℝ u x) v) x = 0
  · rw [integral_mul_fderiv_eq_neg_fderiv_mul_of_integrable (f:=fun _=>(-1/2:ℝ)) (by simp) (i.const_mul _) ((a.continuous.integrable_of_hasCompactSupport b).const_mul _) (by simp) (fun x _=>a.differentiable one_ne_zero x)]
    --> ⊢ -∫ (x : X), (fderiv ℝ (fun x => -1 / 2) x) v * u x = 0
    simp
  --> x : X  ⊢ (fun x => -1 / 2 * (fderiv ℝ u x) v) x ≤ …
  have d:=c.differentiable one_ne_zero x
  --> d : DifferentiableAt ℝ f x
  simp only [u]
  --> ⊢ -1 / 2 * (fderiv ℝ (w * (f * f)) x) v ≤ …
  rw [fderiv_mul (h.differentiable one_ne_zero x) (d.mul d),fderiv_mul d d]
  --> ⊢ -1 / 2 * (w x • (f x • fderiv ℝ f x + f x • fderiv ℝ f x) + (f * f) x • fderiv ℝ w x) v ≤ …
  simp
  --> ⊢ -1 / 2 * (w x * (f x * (fderiv ℝ f x) v) + w x * (f x * (fderiv ℝ f x) v) + f x * f x * (fderiv ℝ w x) v) ≤ …
  nlinarith [sq_nonneg (fderiv ℝ f x v+w x*f x)]
lemma reg (F:Facts) {e:ℝ} (h:0<e) {W:X→ℝ} (iW:Integrable W) (b:∀ x,T f x+(∑ i,(9.9548-U e (x i)))*f x^2≤W x) : 0≤∫ x,W x := by
  have C (i:Fin 8) (j:Fin 3) : ContDiff ℝ 1 (fun x:X=>G e (x i) j) := by
    have:=gc h
    --> this : ∀ (k : ℝ), ContDiff ℝ 1 (g e k)
    have : ContDiff ℝ 1 (fun x:X=>G e (x i)) := by unfold G; /-> ⊢ ContDiff ℝ 1 fun x => ∑ a, Z a • g e (kk a) (x i - R a) • (x i - R a) -/ fun_prop
    exact contDiff_euclidean.1 this j
  have d (i j) (x:X) : fderiv ℝ (fun x:X=>G e (x i) j) x (vv i j)=∑ a,Z a*dg e (kk a) (x i-R a) j := by
    rw [←((C i j).differentiable one_ne_zero x).lineDeriv_eq_fderiv,←(HasDerivAt.fun_sum (u:=Finset.univ) fun a _=>(gd h (kk a) (x i-R a) j).const_mul (Z a)).deriv]
    --> ⊢ lineDeriv ℝ (fun x => (G e (x i)).ofLp j) x (vv i j) = deriv (fun y => ∑ i_1, Z i_1 * (g e (kk i_1) (x i - R i_1 + y • EuclideanSpace.single j 1) * ((x i - R i_1).ofLp j + y))) 0
    simp [lineDeriv,G,vv,add_sub_right_comm,mul_add]
  choose D I z l using fun i j=>ibp c k (C i j) (vv i j)
  --> D : Fin 8 → Fin 3 → X → ℝ;  I : ∀ (i : Fin 8) (j : Fin 3), Integrable (D i j) volume
  --> z : ∀ (i : Fin 8) (j : Fin 3), ∫ (x : X), D i j x = 0
  --> l : ∀ (i : Fin 8) (j : Fin 3) (x : X), D i j x ≤ (fderiv ℝ f x) (vv i j) ^ 2 / 2 + ((G e (x i)).ofLp j ^ 2 - (fderiv ℝ (fun x => (G e (x i)).ofLp j) x) (vv i j)) * (f x ^ 2 / 2)
  have J (i) := integrable_finset_sum Finset.univ fun j _=>I i j
  --> J : ∀ (i : Fin 8), Integrable (fun a => ∑ i_1, D i i_1 a) volume
  refine le_trans ?_ (integral_mono (integrable_finset_sum Finset.univ fun i _=>J i) iW fun x=>le_trans ?_ (b x))
  --> ⊢ 0 ≤ ∫ (x : X), ∑ i, ∑ i_1, D i i_1 x
  · rw [integral_finset_sum _ fun i _=>J i]
    --> ⊢ 0 ≤ ∑ i, ∫ (a : X), ∑ i_1, D i i_1 a ∂volume
    simp [integral_finset_sum _ fun j _=>I _ j,z]
  --> x : X  ⊢ ∑ i, ∑ i_1, D i i_1 x ≤ T f x + (∑ i, (9.9548 - U e (x i))) * f x ^ 2
  simp only [T,kinetic,Finset.sum_mul]
  --> ⊢ ∑ i, ∑ i_1, D i i_1 x ≤ ∑ x_1, ∑ x_2, (fderiv ℝ f x) (Pi.single x_1 (EuclideanSpace.single x_2 1)) ^ 2 / (2 * 1) + ∑ i, (9.9548 - U e (x i)) * f x ^ 2
  rw [←Finset.sum_add_distrib]
  --> ⊢ ∑ i, ∑ i_1, D i i_1 x ≤ ∑ x_1, (… + (9.9548 - U e (x x_1)) * f x ^ 2)
  refine Finset.sum_le_sum fun i _=>(Finset.sum_le_sum fun j _=>l i j x).trans ?_
  --> i : Fin 8;  x✝ : i ∈ Finset.univ
  --> ⊢ ∑ i_1, ((fderiv ℝ f x) (vv i i_1) ^ 2 / 2 + ((G e (x i)).ofLp i_1 ^ 2 - (fderiv ℝ (fun x => (G e (x i)).ofLp i_1) x) (vv i i_1)) * (f x ^ 2 / 2)) ≤ ∑ x_1, (fderiv ℝ f x) (Pi.single i (EuclideanSpace.single x_1 1)) ^ 2 / (2 * 1) + (9.9548 - U e (x i)) * f x ^ 2
  simp only [d,Finset.sum_add_distrib,←Finset.sum_mul,mul_one]
  --> ⊢ ∑ x_1, (fderiv ℝ f x) (vv i x_1) ^ 2 / 2 + (∑ i_1, ((G e (x i)).ofLp i_1 ^ 2 - ∑ a, Z a * dg e (kk a) (x i - R a) i_1)) * (f x ^ 2 / 2) ≤ ∑ x_1, … / 2 + (9.9548 - U e (x i)) * f x ^ 2
  grw [one h F]
  --> ⊢ … + 2 * (9.9548 - U e (x i)) * (f x ^ 2 / 2) ≤ …
  unfold vv; apply le_of_eq; /-> ⊢ … + 2 * (9.9548 - U e (x i)) * (f x ^ 2 / 2) = ∑ x_1, (fderiv ℝ f x) (Pi.single i (EuclideanSpace.single x_1 1)) ^ 2 / 2 + (9.9548 - U e (x i)) * f x ^ 2 -/ ring
end
lemma nr : 6.666≤nuclearRepulsion nuclei ∧ nuclearRepulsion nuclei<6.667 := by
  simp [nuclearRepulsion,nuclei,nz]; /-> ⊢ 6.666 ≤ 4 * 3 / |-1.976 - 3.916| + (4 / |-1.976 + 4.449| + 4 / |-1.976 - 0.604|) + (3 / |3.916 + 4.449| + 3 / |3.916 - 0.604| + |-4.449 - 0.604|⁻¹) ∧ 4 * 3 / |-1.976 - 3.916| + (4 / |-1.976 + 4.449| + 4 / |-1.976 - 0.604|) + (3 / |3.916 + 4.449| + 3 / |3.916 - 0.604| + |-4.449 - 0.604|⁻¹) < 6.667 -/ norm_num
def E (f:X→ℝ) (x:X) := T f x+(coulomb nuclei x+nuclearRepulsion nuclei)*f x^2
lemma low (F:Facts) (f) (H:states.IsState f) : -72.9724≤∫ x,E f x := by
  obtain ⟨c',k,-,n⟩:=H
  --> c' : ContDiff ℝ (↑⊤) f;  k : HasCompactSupport f;  n : ∫ (x : Fin 8 → Space), f x ^ 2 = 1
  have c:ContDiff ℝ 1 f := c'.of_le (by simp)
  by_cases I:Integrable (E f)
  swap
  --> I : ¬Integrable (E f) volume
  · rw [integral_undef I]; /-> ⊢ -72.9724 ≤ 0 -/ norm_num
  --> I : Integrable (E f) volume
  let A (x):=E f x-(-72.9724)*f x^2
  have iA:Integrable A := I.sub ((i2 c k).const_mul _)
  let B (e:ℝ) (x:X):=T f x+(∑ i,(9.9548-U e (x i)))*f x^2
  have iM:Integrable (fun x=>|A x|+|T f x+(∑ _:Fin 8,(9.9548:ℝ))*f x^2|) := iA.abs.add ((iT c k).add ((i2 c k).const_mul _)).abs
  --> iM : Integrable (fun x => |A x| + |T f x + (∑ x, 9.9548) * f x ^ 2|) volume
  have m (e):AEStronglyMeasurable (fun x=>max (A x) (B e x)) volume := by
    have:=c.continuous.measurable
    --> this : Measurable f
    exact iA.1.sup ((iT c k).1.add (Measurable.aestronglyMeasurable (by unfold U s; /-> ⊢ Measurable fun x => (∑ i, (9.9548 - ∑ a, Z a / √(‖x i - R a‖ ^ 2 + e))) * f x ^ 2 -/ fun_prop)))
  have b (e x):‖max (A x) (B e x)‖≤|A x|+|T f x+(∑ _:Fin 8,(9.9548:ℝ))*f x^2| := by
    have t:B e x≤T f x+(∑ _:Fin 8,(9.9548:ℝ))*f x^2 := by
      dsimp only [B]; gcongr
      --> i : Fin 8;  a✝ : i ∈ Finset.univ  ⊢ 9.9548 - U e (x i) ≤ 9.9548
      exact sub_le_self _ (Finset.sum_nonneg fun a _=>div_nonneg (Zp a).le (Real.sqrt_nonneg _))
    --> t : B e x ≤ T f x + (∑ x, 9.9548) * f x ^ 2
    have u (a b c:ℝ) (h:b≤c):|max a b|≤|a|+|c| := by grind
    exact u _ _ _ t
  --> b : ∀ (e : ℝ) (x : X), ‖max (A x) (B e x)‖ ≤ |A x| + |T f x + (∑ x, 9.9548) * f x ^ 2|
  have L:Tendsto (fun e=>∫ x,max (A x) (B e x)) (𝓝[>] 0) (𝓝 (∫ x,A x)) := by
    refine tendsto_integral_filter_of_dominated_convergence _ (.of_forall m) (.of_forall fun e=>.of_forall (b e)) iM ?_
    --> ⊢ ∀ᵐ (a : X), Tendsto (fun n => max (A a) (B n a)) (𝓝[>] 0) (𝓝 (A a))
    have ae:∀ᵐ x:X,∀ i a,x i≠R a := ae_all_iff.2 fun i=>ae_all_iff.2 fun a=>Measure.ae_eval_ne (fun _:Fin 8=>(volume:Measure Space)) i (R a)
    filter_upwards [ae] with x hx
    --> x : X;  hx : ∀ (i : Fin 8) (a : Fin 4), x i ≠ R a
    --> ⊢ Tendsto (fun n => max (A x) (B n x)) (𝓝[>] 0) (𝓝 (A x))
    have t:ContinuousAt (fun e=>∑ i,(9.9548-U e (x i))) 0 := by
      refine tendsto_finset_sum _ fun i _=>tendsto_const_nhds.sub (tendsto_finset_sum _ fun a _=>?_)
      --> i : Fin 8;  x✝¹ : i ∈ Finset.univ;  a : Fin 4;  x✝ : a ∈ Finset.univ
      --> ⊢ Tendsto (fun e => Z a / s e (x i - R a)) (𝓝 0) (𝓝 (Z a / s 0 (x i - R a)))
      exact ContinuousAt.div (g:=fun e=>s e (x i-R a)) continuousAt_const (by unfold s; fun_prop) (by simp [s,sub_eq_zero,hx])
    have u:ContinuousAt (fun e=>max (A x) (B e x)) 0 := continuousAt_const.max (continuousAt_const.add (t.mul continuousAt_const))
    have v:∑ i,-U 0 (x i)≤coulomb nuclei x := by
      refine Finset.sum_le_sum fun i _=>?_
      --> i : Fin 8;  x✝ : i ∈ Finset.univ
      --> ⊢ -U 0 (x i) ≤ ∑ j < i, 1 / ‖x i - x j‖ - (List.map (fun n => n.1 / ‖x i - n.2‖) nuclei).sum
      have:0≤∑ j∈Finset.Iio i,‖x i-x j‖⁻¹ := by positivity
      simp [U,s,Fin.sum_univ_four,Z,R,nuclei]; /-> ⊢ -(3 / ‖x i - !₂[0, 0, 3.916]‖) ≤ ‖x i - !₂[0, 0, -4.449]‖⁻¹ + (‖x i - !₂[0, 0, 0.604]‖⁻¹ + (∑ x_1 < i, ‖x i - x x_1‖⁻¹ - (4 / ‖x i - !₂[0, 0, -1.976]‖ + (3 / ‖x i - !₂[0, 0, 3.916]‖ + (‖x i - !₂[0, 0, -4.449]‖⁻¹ + ‖x i - !₂[0, 0, 0.604]‖⁻¹))))) + 4 / ‖x i - !₂[0, 0, -1.976]‖ -/ linarith
    have w:B 0 x≤A x := by
      have:∑ i,(9.9548-U 0 (x i))≤coulomb nuclei x+nuclearRepulsion nuclei-(-72.9724) := by
        simp only [Fin.sum_univ_eight] at v ⊢; /-> v : -U 0 (x 0) + -U 0 (x 1) + -U 0 (x 2) + -U 0 (x 3) + -U 0 (x 4) + -U 0 (x 5) + -U 0 (x 6) + -U 0 (x 7) ≤ coulomb nuclei x  ⊢ 9.9548 - U 0 (x 0) + (9.9548 - U 0 (x 1)) + (9.9548 - U 0 (x 2)) + (9.9548 - U 0 (x 3)) + (9.9548 - U 0 (x 4)) + (9.9548 - U 0 (x 5)) + (9.9548 - U 0 (x 6)) + (9.9548 - U 0 (x 7)) ≤ … -/ linarith [nr.1]
      dsimp only [A,B,E]; /-> ⊢ T f x + (∑ i, (9.9548 - U 0 (x i))) * f x ^ 2 ≤ T f x + (coulomb nuclei x + nuclearRepulsion nuclei) * f x ^ 2 - -72.9724 * f x ^ 2 -/ nlinarith [sq_nonneg (f x)]
    simpa only [max_eq_left w] using u.tendsto.mono_left (nhdsWithin_le_nhds (s:=Set.Ioi 0))
  have p:0≤∫ x,A x := ge_of_tendsto L (eventually_nhdsWithin_of_forall fun e h=>reg c k F h (iM.mono' (m e) (.of_forall (b e))) fun x=>le_max_right _ _)
  dsimp only [A] at p
  --> p : 0 ≤ ∫ (x : X), E f x - -72.9724 * f x ^ 2
  rw [integral_sub I ((i2 c k).const_mul _),integral_const_mul,n] at p
  --> p : 0 ≤ (∫ (a : X), E f a) - -72.9724 * 1
  linarith
def v3 (a b c:ℝ):=(a-b)*(a-c)*(b-c)
def P (z:Fin 8→ℝ):=v3 (z 0) (z 1) (z 2)*((z 0-z 3)*(z 1-z 3)*(z 2-z 3))*((z 0-z 4)*(z 1-z 4)*(z 2-z 4)*(z 3-z 4))*v3 (z 5) (z 6) (z 7)
set_option maxHeartbeats 4000000
set_option maxRecDepth 20000
lemma pa (z) (i j:Fin 8) (h:i≠j) (g:i.val<5↔j.val<5) : P (z∘Equiv.swap i j)= -P z := by
  wlog l:i<j
  --> this : ∀ (z : Fin 8 → ℝ) (i j : Fin 8), i ≠ j → (↑i < 5 ↔ ↑j < 5) → i < j → P (z ∘ ⇑(Equiv.swap i j)) = -P z
  --> l : ¬i < j
  · rw [Equiv.swap_comm]; /-> ⊢ P (z ∘ ⇑(Equiv.swap j i)) = -P z -/ exact this z j i h.symm g.symm (by omega)
  --> l : i < j
  fin_cases i <;> fin_cases j <;> simp at l g <;> simp [P,v3,Equiv.swap_apply_def] <;> ring
lemma pf (z) (j:Fin 8) (h:5≤j.val) : P z=∑ i:Fin 8 with i.val<5,P (z∘Equiv.swap i j) := by
  rw [Finset.sum_filter,Fin.sum_univ_eight]
  --> ⊢ P z = (((((((if ↑0 < 5 then P (z ∘ ⇑(Equiv.swap 0 j)) else 0) + if ↑1 < 5 then P (z ∘ ⇑(Equiv.swap 1 j)) else 0) + if ↑2 < 5 then P (z ∘ ⇑(Equiv.swap 2 j)) else 0) + if ↑3 < 5 then P (z ∘ ⇑(Equiv.swap 3 j)) else 0) + if ↑4 < 5 then P (z ∘ ⇑(Equiv.swap 4 j)) else 0) + if ↑5 < 5 then P (z ∘ ⇑(Equiv.swap 5 j)) else 0) + if ↑6 < 5 then P (z ∘ ⇑(Equiv.swap 6 j)) else 0) + if ↑7 < 5 then P (z ∘ ⇑(Equiv.swap 7 j)) else 0
  fin_cases j <;> simp at h <;> simp [P,v3,Equiv.swap_apply_def] <;> ring
def bp (x:X):=expNegInvGlue (1000-∑ i,‖x i‖^2)
def Q (x:X):=bp x*∑ i,x i 0*x i 1
def f0 (x:X):=P (fun i=>x i 2)*Q x
lemma fp (x:X) (p:Equiv.Perm (Fin 8)) : f0 (x∘p)=P ((fun i=>x i 2)∘p)*Q x := by
  simp only [f0,Q,bp,Function.comp_def,Equiv.sum_comp p (fun i=>‖x i‖^2),Equiv.sum_comp p (fun i=>x i 0*x i 1)]
lemma al : states.Allowed f0 := by
  refine ⟨fun i j h g x=>?_,fun j h x=>?_,fun t x=>?_⟩
  --> i j : Fin 8;  h : i ≠ j;  g : ↑i < 5 ↔ ↑j < 5;  x : Fin 8 → Space
  --> ⊢ f0 (x ∘ ⇑(Equiv.swap i j)) = -f0 x
  · rw [fp,pa _ i j h g,f0,neg_mul]
  --> j : Fin 8;  h : 5 ≤ ↑j;  x : Fin 8 → Space  ⊢ f0 x = ∑ i with ↑i < 5, f0 (x ∘ ⇑(Equiv.swap i j))
  · simp only [fp]; /-> ⊢ f0 x = ∑ x_1 with ↑x_1 < 5, P ((fun i => (x i).ofLp 2) ∘ ⇑(Equiv.swap x_1 j)) * Q x -/ rw [←Finset.sum_mul,←pf _ j h,f0]
  --> t : ℝ;  x : Fin 8 → Space
  --> ⊢ f0 (rotateAboutZ t ∘ x) + f0 (rotateAboutZ (-t) ∘ x) = 2 * Real.cos (↑2 * t) * f0 x
  have n (t r):‖rotateAboutZ t r‖^2=‖r‖^2 := by
    simp [ns,Fin.sum_univ_three,rotateAboutZ]
    --> ⊢ (Real.cos t * r.ofLp 0 - Real.sin t * r.ofLp 1) ^ 2 + (Real.sin t * r.ofLp 0 + Real.cos t * r.ofLp 1) ^ 2 = r.ofLp 0 ^ 2 + r.ofLp 1 ^ 2
    linear_combination (r 0^2+r 1^2)*Real.sin_sq_add_cos_sq t
  simp only [f0,Q,bp,Function.comp_def,n]
  simp [rotateAboutZ,Fin.sum_univ_eight,Real.cos_two_mul']; ring
lemma als {f:X→ℝ} (h:states.Allowed f) (a t:ℝ) : states.Allowed (fun x=>a*f (t•x)) := by
  refine ⟨fun i j u v x=>?_,fun j u x=>?_,fun u x=>?_⟩
  · exact (congrArg (a*·) (h.1 i j u v (t•x))).trans (mul_neg _ _)
  · exact (congrArg (a*·) (h.2.1 j u (t•x))).trans (Finset.mul_sum _ _ _)
  have r (u):t•(rotateAboutZ u∘x)=rotateAboutZ u∘(t•x) := by
    ext i j; fin_cases j <;> simp [rotateAboutZ] <;> ring
  simp only [r]; linear_combination a*h.2.2 u (t•x)
lemma ex : ∃ f,states.IsState f := …  -- left out, as it's proved elsewhere
def rep (x:X):=∑ i,∑ j∈Finset.Iio i,1/‖x i-x j‖
lemma cr (x:X) : coulomb nuclei x=rep x-∑ i,∑ a,Z a*‖x i-R a‖⁻¹ := by
  simp [coulomb,rep,nuclei,Fin.sum_univ_four,Z,R,div_eq_mul_inv,add_assoc]
lemma ic {f:X→ℝ} (c:Continuous f) (k:HasCompactSupport f) (i) (r:Space) : Integrable (fun x:X=>‖x i-r‖⁻¹*f x^2) := by
  obtain ⟨b,p,h⟩:=k.isCompact.isBounded.subset_ball_lt 0 (fun _=>r)
  --> b : ℝ;  p : 0 < b;  h : tsupport f ⊆ Metric.ball (fun x => r) b
  have a:IntegrableOn (fun x:Space=>‖x‖⁻¹) (Metric.ball 0 b) := by
    apply integrableOn_ball_of_norm_le_rpow (C:=1) (α:=1)
    --> ⊢ 1 < ↑(Module.finrank ℝ Space)
    all_goals first | exact Measurable.aestronglyMeasurable (by fun_prop) | simp [Real.rpow_neg_one]
  have:IsFiniteMeasure (volume.restrict (Metric.ball (0:Space) b)) := isFiniteMeasure_restrict.2 measure_ball_lt_top.ne
  have u:IntegrableOn (fun x:X=>‖x i‖⁻¹) (Metric.ball 0 b) := by
    rw [IntegrableOn,ball_pi _ p,volume_pi,Measure.restrict_pi_pi]
    --> ⊢ Integrable (fun x => ‖x i‖⁻¹) (Measure.pi fun i => volume.restrict (Metric.ball (0 i) b))
    exact integrable_comp_eval (μ:=fun _:Fin 8=>volume.restrict (Metric.ball (0:Space) b)) (i:=i) a
  have v:IntegrableOn (fun x:X=>‖x i-r‖⁻¹) (tsupport f) := by
    refine ((u.integrable_indicator measurableSet_ball).comp_sub_right (fun _=>r)).integrableOn.congr_fun (fun x m=>?_) k.isCompact.measurableSet
    --> x : X;  m : x ∈ tsupport f
    --> ⊢ (fun t => (Metric.ball 0 b).indicator (fun x => ‖x i‖⁻¹) (t - fun x => r)) x = ‖x i - r‖⁻¹
    exact Set.indicator_of_mem (mem_ball_zero_iff.2 (mem_ball_iff_norm.1 (h m))) _
  exact (v.mul_continuousOn (c.pow 2).continuousOn k).integrable_of_forall_notMem_eq_zero fun x m=>by simp [image_eq_zero_of_notMem_tsupport m]
lemma up : ∃ f,states.IsState f ∧ ∫ x,E f x<6.667 := by
  obtain ⟨f,H⟩:=ex
  --> f : (Fin 8 → Space) → ℝ;  H : states.IsState f
  by_cases I:Integrable (E f)
  swap
  --> I : ¬Integrable (E f) volume
  · exact ⟨f,H,by rw [integral_undef I]; /-> ⊢ 0 < 6.667 -/ norm_num⟩
  --> I : Integrable (E f) volume
  obtain ⟨c,k,A,n⟩:=H
  --> c : ContDiff ℝ (↑⊤) f;  k : HasCompactSupport f;  A : states.Allowed f
  --> n : ∫ (x : Fin 8 → Space), f x ^ 2 = 1
  have d:ContDiff ℝ 1 f := c.of_le (by simp)
  replace I:Integrable (fun x=>rep x*f x^2) := by
    have J:=integrable_finset_sum Finset.univ fun i _=>integrable_finset_sum Finset.univ fun a _=>(ic c.continuous k i (R a)).const_mul (Z a)
    --> J : Integrable (fun a => ∑ i, ∑ i_1, Z i_1 * (‖a i - R i_1‖⁻¹ * f a ^ 2)) volume
    refine (((I.sub (iT d k)).sub ((i2 d k).const_mul (nuclearRepulsion nuclei))).add J).congr (.of_forall fun x=>?_)
    --> x : X
    --> ⊢ ((E f - T f - fun x => nuclearRepulsion nuclei * f x ^ 2) + fun a => ∑ i, ∑ i_1, Z i_1 * (‖a i - R i_1‖⁻¹ * f a ^ 2)) x = (fun x => rep x * f x ^ 2) x
    simp only [Pi.add_apply,Pi.sub_apply,E,cr,←mul_assoc,←Finset.sum_mul]; /-> ⊢ T f x + (rep x - ∑ i, ∑ a, Z a * ‖x i - R a‖⁻¹ + nuclearRepulsion nuclei) * f x ^ 2 - T f x - nuclearRepulsion nuclei * f x ^ 2 + (∑ i, ∑ i_1, Z i_1 * ‖x i - R i_1‖⁻¹) * f x ^ 2 = rep x * f x ^ 2 -/ ring
  let w (t:ℝ):=(t^2)*(∫ x,T f x)+t*(∫ x,rep x*f x^2)+nuclearRepulsion nuclei
  have wc:Continuous w := by fun_prop
  obtain ⟨t,p,l⟩:=((wc.tendsto 0).eventually_lt_const (show w 0<6.667 by simpa [w] using nr.2)).exists_gt
  --> t : ℝ;  p : 0 < t;  l : w t < 6.667
  obtain ⟨a,ha⟩:∃ a:ℝ,a^2=t^Module.finrank ℝ X := ⟨_,Real.sq_sqrt (by positivity)⟩
  have S (u:X→ℝ):∫ x,a^2*u (t•x)=∫ x,u x := by
    rw [integral_const_mul,Measure.integral_comp_smul_of_nonneg volume u t (hR:=p.le),ha,smul_eq_mul]; /-> ⊢ t ^ Module.finrank ℝ X * ((t ^ Module.finrank ℝ X)⁻¹ * ∫ (x : X), u x) = ∫ (x : X), u x -/ field_simp
  refine ⟨fun x=>a*f (t•x),⟨by fun_prop,(k.comp_smul p.ne').mul_left,als A a t,by simpa only [mul_pow] using (S _).trans n⟩,?_⟩
  --> ⊢ ∫ (x : X), E (fun x => a * f (t • x)) x < 6.667
  by_cases I':Integrable (E fun x=>a*f (t•x))
  swap
  --> I' : ¬Integrable (E fun x => a * f (t • x)) volume
  · rw [integral_undef I']; norm_num
  --> I' : Integrable (E fun x => a * f (t • x)) volume
  refine lt_of_le_of_lt ?_ l
  --> ⊢ ∫ (x : X), E (fun x => a * f (t • x)) x ≤ w t
  have e:∫ x,((t^2)*T f x+t*(rep x*f x^2)+nuclearRepulsion nuclei*f x^2)=w t := by
    have J:=(iT d k).const_mul (t^2)
    --> J : Integrable (fun x => t ^ 2 * T f x) volume
    rw [integral_add (by exact J.add (I.const_mul t)) ((i2 d k).const_mul _),integral_add J (I.const_mul t)]
    --> ⊢ ((∫ (a : Fin 8 → Space), t ^ 2 * T f a) + ∫ (a : Fin 8 → Space), t * (rep a * f a ^ 2)) + ∫ (a : X), nuclearRepulsion nuclei * f a ^ 2 = w t
    simp only [integral_const_mul,n,w,mul_one]
  rw [←e]
  --> ⊢ … ≤ ∫ (x : Fin 8 → Space), t ^ 2 * T f x + t * (rep x * f x ^ 2) + nuclearRepulsion nuclei * f x ^ 2
  refine le_of_le_of_eq ?_ (S _)
  --> ⊢ … ≤ ∫ (x : X), a ^ 2 * (t ^ 2 * T f (t • x) + t * (rep (t • x) * f (t • x) ^ 2) + nuclearRepulsion nuclei * f (t • x) ^ 2)
  refine integral_mono I' ((((((iT d k).const_mul (t^2)).add (I.const_mul t)).add ((i2 d k).const_mul (nuclearRepulsion nuclei))).comp_smul p.ne').const_mul (a^2)) fun x=>?_
  --> x : X  ⊢ E (fun x => a * f (t • x)) x ≤ …
  have D (v):fderiv ℝ (fun x=>a*f (t•x)) x v=a*t*fderiv ℝ f (t•x) v := by
    have h:HasFDerivAt (fun x=>a*f (t•x)) _ x := ((d.differentiable one_ne_zero (t•x)).hasFDerivAt.comp x ((hasFDerivAt_id x).const_smul t)).const_mul a
    --> h : HasFDerivAt (fun x => a * f (t • x)) (a • fderiv ℝ f (t • x) ∘SL (t • ContinuousLinearMap.id ℝ X)) x
    rw [h.fderiv]; /-> ⊢ (a • fderiv ℝ f (t • x) ∘SL (t • ContinuousLinearMap.id ℝ X)) v = a * t * (fderiv ℝ f (t • x)) v -/ simp [mul_assoc]
  have K:T (fun x=>a*f (t•x)) x=a^2*t^2*T f (t•x) := by
    simp only [T,kinetic,D,Finset.mul_sum,mul_pow,mul_div_assoc]
  have r:t*rep (t•x)=rep x := by
    simp only [rep,Finset.mul_sum,Pi.smul_apply,←smul_sub,norm_smul_of_nonneg p.le,←mul_div_assoc,mul_div_mul_left _ _ p.ne']
  have v:coulomb nuclei x≤t*rep (t•x) := by
    rw [r,cr]
    --> ⊢ rep x - ∑ i, ∑ a, Z a * ‖x i - R a‖⁻¹ ≤ rep x
    exact sub_le_self _ (Finset.sum_nonneg fun i _=>Finset.sum_nonneg fun a _=>by have:=Zp a; positivity)
  simp only [E,K]
  --> ⊢ a ^ 2 * t ^ 2 * T f (t • x) + (coulomb nuclei x + nuclearRepulsion nuclei) * (a * f (t • x)) ^ 2 ≤ …
  grw [v]
  --> ⊢ a ^ 2 * t ^ 2 * T f (t • x) + (t * rep (t • x) + nuclearRepulsion nuclei) * (a * f (t • x)) ^ 2 ≤ …
  apply le_of_eq; /-> ⊢ a ^ 2 * t ^ 2 * T f (t • x) + (t * rep (t • x) + nuclearRepulsion nuclei) * (a * f (t • x)) ^ 2 = a ^ 2 * (t ^ 2 * T f (t • x) + t * (rep (t • x) * f (t • x) ^ 2) + nuclearRepulsion nuclei * f (t • x) ^ 2) -/ ring
theorem main : Facts → Claim (-72.9724) ∧ ¬Claim (6.667) := by
  intro F
  --> F : Facts
  obtain ⟨f,h,u⟩:=up
  --> f : (Fin 8 → Space) → ℝ;  h : states.IsState f;  u : ∫ (x : X), E f x < 6.667
  have b:(-72.9724:ℝ)∈lowerBounds (states.energy '' {f|states.IsState f}) := by
    rintro _ ⟨g,H,rfl⟩; /-> g : (Fin 8 → Space) → ℝ;  H : g ∈ {f | states.IsState f}  ⊢ -72.9724 ≤ states.energy g -/ exact low F g H
  exact ⟨le_csInf ⟨_,f,h,rfl⟩ b,not_le.2 (lt_of_le_of_lt (csInf_le ⟨_,b⟩ ⟨f,h,rfl⟩) u)⟩
```
